# The free energy of He₂BH⁺: bounds proved in Lean

## Problem

I want rigorous lower and upper bounds on the Helmholtz free energy of the cluster He₂BH⁺ in a cavity, −T log Tr exp(−H/T), in hartree. The temperature T is 0.32 hartree, and the trace runs over all states of exactly 9 electrons, with all their spin states. A hard wall, on which the wave function vanishes, keeps the electrons inside a box about the origin, where |x|, |y| and |z| are below 4.4, 6.9 and 5.9 bohr. Otherwise the Hamiltonian is the nonrelativistic Coulomb one, with fixed point nuclei, and the energy includes their repulsion. The Lean file below gives their positions in bohr.

## Result

The exact value is between -216.17 and 27.02.

## The claim in Lean 4

```lean
import Mathlib

open MeasureTheory

abbrev Space := EuclideanSpace ℝ (Fin 3)

/-- `N` quantum particles: their masses, their potential energy, and a condition on their wave function. -/
structure Particles (N : ℕ) where
  mass : Fin N → ℝ
  potential : (Fin N → Space) → ℝ
  Allowed : ((Fin N → Space) → ℝ) → Prop

def Particles.IsState {N : ℕ} (S : Particles N) (ψ : (Fin N → Space) → ℝ) : Prop :=
  ContDiff ℝ (⊤ : ℕ∞) ψ ∧ HasCompactSupport ψ ∧ S.Allowed ψ ∧ ∫ x, ψ x ^ 2 = 1

noncomputable def kinetic {N : ℕ} (mass : Fin N → ℝ) (ψ : (Fin N → Space) → ℝ)
    (x : Fin N → Space) : ℝ :=
  ∑ i, ∑ k, fderiv ℝ ψ x (Pi.single i (EuclideanSpace.single k 1)) ^ 2 / (2 * mass i)

noncomputable def Particles.energy {N : ℕ} (S : Particles N) (ψ : (Fin N → Space) → ℝ) : ℝ :=
  ∫ x, (kinetic S.mass ψ x + S.potential x * ψ x ^ 2)

noncomputable def Particles.groundEnergy {N : ℕ} (S : Particles N) : ℝ :=
  sInf (S.energy '' {ψ | S.IsState ψ})

/-- The Pauli principle for electrons, of which the first `up` have spin up and the rest spin down. -/
def Pauli {N : ℕ} (up : ℕ) (ψ : (Fin N → Space) → ℝ) : Prop :=
  ∀ i j : Fin N, i ≠ j → (i.val < up ↔ j.val < up) → ∀ x, ψ (x ∘ Equiv.swap i j) = -ψ x

/-- The Coulomb energy of electrons at `x`, among nuclei given as (charge, position). -/
noncomputable def coulomb {N : ℕ} (nuclei : List (ℝ × Space)) (x : Fin N → Space) : ℝ :=
  ∑ i, ((∑ j ∈ Finset.Iio i, 1 / ‖x i - x j‖) - (nuclei.map fun n => n.1 / ‖x i - n.2‖).sum)

/-- The Coulomb repulsion of the nuclei, with each pair counted once. -/
noncomputable def nuclearRepulsion : List (ℝ × Space) → ℝ
  | [] => 0
  | n :: rest => (rest.map fun m => n.1 * m.1 / ‖n.2 - m.2‖).sum + nuclearRepulsion rest

/-- `N` electrons, `up` of them with spin up, among fixed nuclei. -/
noncomputable def molecule (N up : ℕ) (nuclei : List (ℝ × Space)) : Particles N where
  mass _ := 1
  potential x := coulomb nuclei x + nuclearRepulsion nuclei
  Allowed := Pauli up

/-- The same particles, with a further condition on their wave function. -/
def Particles.restrict {N : ℕ} (S : Particles N) (P : ((Fin N → Space) → ℝ) → Prop) : Particles N :=
  { S with Allowed := fun ψ => S.Allowed ψ ∧ P ψ }

/-- The same particles, with `V` added to their potential energy. -/
def Particles.perturb {N : ℕ} (S : Particles N) (V : (Fin N → Space) → ℝ) : Particles N :=
  { S with potential := fun x => S.potential x + V x }

/-- The energy levels, by the min-max principle. They are counted from 0, with multiplicity. -/
noncomputable def Particles.level {N : ℕ} (S : Particles N) (k : ℕ) : ℝ :=
  sInf {E | ∃ ψ : Fin (k + 1) → (Fin N → Space) → ℝ, ∀ c : Fin (k + 1) → ℝ, ∑ a, c a ^ 2 = 1 →
    S.IsState (∑ a, c a • ψ a) ∧ S.energy (∑ a, c a • ψ a) ≤ E}

noncomputable def mean {N : ℕ} (f ψ : (Fin N → Space) → ℝ) : ℝ :=
  ∫ x, f x * ψ x ^ 2

/-- The value of `A` in the ground state, or its least value if there are several: the lower limit of
`A ψ` as the energy of `ψ` tends to the lowest. -/
noncomputable def Particles.groundValue {N : ℕ} (S : Particles N) (A : ((Fin N → Space) → ℝ) → ℝ) : ℝ :=
  sSup {a | ∃ ε > 0, ∀ ψ, S.IsState ψ → S.energy ψ ≤ S.groundEnergy + ε → a ≤ A ψ}

/-- The same particles, kept inside `region` by a hard wall. -/
def Particles.confine {N : ℕ} (S : Particles N) (region : Set Space) : Particles N :=
  S.restrict fun ψ => ∀ x, ψ x ≠ 0 → ∀ i, x i ∈ region

/-- The trace of exp(-H / T), as a supremum over finite orthonormal families of states. -/
noncomputable def Particles.partitionFunction {N : ℕ} (S : Particles N) (T : ℝ) : ℝ :=
  sSup {Z | ∃ (n : ℕ) (ψ : Fin n → (Fin N → Space) → ℝ), (∀ a, S.IsState (ψ a)) ∧
    (∀ a b, a ≠ b → ∫ x, ψ a x * ψ b x = 0) ∧ Z = ∑ a, Real.exp (-S.energy (ψ a) / T)}

noncomputable def nuclei : List (ℝ × Space) :=
  [(5, !₂[0.412, -1.495, 0]), (1, !₂[-1.817, -2.013, 0]), (2, !₂[-0.061, 2.372, 2.634]),
   (2, !₂[-0.061, 2.372, -2.634])]

def region : Set Space :=
  {r | |r 0| < 4.4 ∧ |r 1| < 6.9 ∧ |r 2| < 5.9}

noncomputable def quantity : ℝ :=
  -0.32 * Real.log (∑ up ∈ Finset.range 10,
    ((molecule 9 up nuclei).confine region).partitionFunction 0.32)

def Claim (bound : ℝ) : Prop :=
  bound ≤ quantity
```

No numerical facts are assumed, so `Facts` below is just `True`.

## Proof

Comments that start with `-->` or `/->` are Lean's own output: what is new in the first goal and its hypotheses before the next tactic, apart from very long entries. In them, … is a subterm that hasn't changed since that goal or hypothesis was last shown.

```lean
-- Left out here: 1257 repetitive declarations (Config, unit, unitOf, …, orbitals_of_gramSchmidt).
section
open QM Finset Real
noncomputable section
def fl : Config 9 ≃L[ℝ] (Fin 27 → ℝ) := LinearEquiv.toContinuousLinearEquiv
 { toFun := fun x k => x (Fin.divNat (m:=9) (n:=3) k) (Fin.modNat (m:=9) (n:=3) k)
   invFun := fun y i => WithLp.toLp 2 fun k => y (finProdFinEquiv (i,k))
   map_add' := fun _ _ => rfl
   map_smul' := fun _ _ => rfl
   left_inv := fun x => by ext i k; /-> i : Fin 9;  k : Fin 3  ⊢ ((fun y i => WithLp.toLp 2 fun k => y (finProdFinEquiv (i, k))) ((fun x k => (x k.divNat).ofLp k.modNat) x) i).ofLp k = (x i).ofLp k -/ fin_cases i <;> fin_cases k <;> rfl
   right_inv := fun x => by ext k; fin_cases k <;> rfl }
def ix : Fin 9 × Fin 3 ≃ Fin 27 := finProdFinEquiv
lemma fls (y i k) : fl.symm y i k = y (ix (i,k)) := rfl
lemma fla (x i k) : fl x (ix (i,k)) = x i k := by rw [←fls (fl x)]; /-> ⊢ (fl.symm (fl x) i).ofLp k = (x i).ofLp k -/ simp
def fm := fl.toHomeomorph.toMeasurableEquiv
lemma mp : MeasurePreserving fm volume volume := by
 refine ⟨fm.measurable,(Measure.pi_eq fun s hs => ?_).symm⟩
 --> s : Fin 27 → Set ℝ;  hs : ∀ (i : Fin 27), MeasurableSet (s i)
 --> ⊢ (Measure.map (⇑fm) volume) (Set.univ.pi s) = ∏ i, volume (s i)
 have : fm ⁻¹' Set.univ.pi s = Set.univ.pi fun i => (WithLp.ofLp : Space → _) ⁻¹' Set.univ.pi fun k => s (ix (i,k)) := by
  ext x
  --> x : Config 9
  --> ⊢ x ∈ ⇑fm ⁻¹' Set.univ.pi s ↔ x ∈ Set.univ.pi fun i => WithLp.ofLp ⁻¹' Set.univ.pi fun k => s (ix (i, k))
  simp only [Set.mem_preimage,Set.mem_univ_pi]
  --> ⊢ (∀ (i : Fin 27), fm x i ∈ s i) ↔ ∀ (i : Fin 9) (i_1 : Fin 3), (x i).ofLp i_1 ∈ s (ix (i, i_1))
  rw [ix.surjective.forall,Prod.forall]
  --> ⊢ (∀ (a : Fin 9) (b : Fin 3), fm x (ix (a, b)) ∈ s (ix (a, b))) ↔ …
  simp only [show fm x=fl x from rfl,fla]
 --> this : ⇑fm ⁻¹' Set.univ.pi s = Set.univ.pi fun i => WithLp.ofLp ⁻¹' Set.univ.pi fun k => s (ix (i, k))
 rw [fm.map_apply,this,volume_pi_pi,←ix.prod_comp,Fintype.prod_prod_type]
 --> ⊢ ∏ i, volume (WithLp.ofLp ⁻¹' Set.univ.pi fun k => s (ix (i, k))) = ∏ x, ∏ y, volume (s (ix (x, y)))
 refine prod_congr rfl fun i _ => ?_
 --> i : Fin 9;  x✝ : i ∈ univ
 --> ⊢ volume (WithLp.ofLp ⁻¹' Set.univ.pi fun k => s (ix (i, k))) = ∏ y, volume (s (ix (i, y)))
 rw [(PiLp.volume_preserving_ofLp _).measure_preimage (MeasurableSet.univ_pi fun _ => hs _).nullMeasurableSet,volume_pi_pi]
def md (m : Fin 27 → ℕ) (x : Config 9) := ∏ k, oscillatorMode 0.6 0 (m k) (fl x k)
lemma po : Parseval volume (oscillatorMode 0.6 0) := parseval_oscillatorMode (by norm_num) 0
lemma pm : Parseval volume md := Modes.parseval_comp (Modes.parseval_pi fun _ => po) mp (Equiv.refl _)
lemma tr (g : Config 9 → ℝ) : ∫ y, g (fl.symm y) ∂Measure.pi (fun _ => volume) = ∫ x,g x := mp.symm.integral_comp' g
lemma mn (m) : ∫ x,md m x^2=1 := by
 rw [←tr]
 --> ⊢ (∫ (y : Fin 27 → ℝ), md m (fl.symm y) ^ 2 ∂Measure.pi fun x => volume) = 1
 simp only [md,fl.apply_symm_apply,←prod_pow]
 --> ⊢ (∫ (y : Fin 27 → ℝ), ∏ x, oscillatorMode 0.6 0 (m x) (y x) ^ 2 ∂Measure.pi fun x => volume) = 1
 rw [integral_fintype_prod_eq_prod (fun k t => oscillatorMode 0.6 0 (m k) t^2)]
 --> ⊢ ∏ i, ∫ (x : ℝ), oscillatorMode 0.6 0 (m i) x ^ 2 = 1
 simp [sq,integral_oscillatorMode_mul (show (0:ℝ)<0.6 by norm_num)]
variable {f : Config 9 → ℝ}
lemma ax (h : Test f) (s : Finset (Fin 27 → ℕ)) (i k) :
 ∑ m ∈ s, 0.6*((m (ix (i,k)):ℝ)+1/2)*(∫ x,md m x*f x)^2 ≤ ∫ x,(pd (unitOf i k) f x^2+0.36*(x i k^2*f x^2))/2 := by
 have I : Integrable fun x => (pd (unitOf i k) f x^2+0.36*(x i k^2*f x^2))/2 := by fun_prop
 have e (y) : fm.symm y=fl.symm y := rfl
 have u : fl.symm (Pi.single (ix (i,k)) 1)=unitOf i k := by
  ext a b
  --> a : Fin 9;  b : Fin 3  ⊢ (fl.symm (Pi.single (ix (i, k)) 1) a).ofLp b = (unitOf i k a).ofLp b
  by_cases q:a=i <;> simp [fls,unitOf,QM.unit,Pi.single_apply,q]
 have := Modes.energy_pi (D:=26) (fun _ => po) (h.trial.memLp.comp_measurePreserving mp.symm) (mp.symm.integrable_comp_of_integrable I) (ε:=fun n => 0.6*(n+1/2)) (fun _ => by positivity) (ix (i,k)) (fun x s => by
  --> x : Fin (26 + 1) → ℝ;  s : Finset ℕ
  --> ⊢ ∑ m ∈ s, 0.6 * (↑m + 1 / 2) * (∫ (t : ℝ), oscillatorMode 0.6 0 m t * (f ∘ ⇑fm.symm) (Function.update x (ix (i, k)) t) ∂volume) ^ 2 ≤ ∫ (t : ℝ), ((fun x => …) ∘ ⇑fm.symm) (Function.update x (ix (i, k)) t) ∂volume
  have T : Test fun t => f (fl.symm (Function.update x (ix (i,k)) t)) := ⟨h.smooth.comp (fl.symm.contDiff.comp (contDiff_update _ x _)),(h.compact.comp_homeomorph fl.symm.toHomeomorph).comp_isClosedEmbedding (isClosedEmbedding_update x _)⟩
  have d (t) : deriv (fun t => f (fl.symm (Function.update x (ix (i,k)) t))) t = pd (unitOf i k) f (fl.symm (Function.update x (ix (i,k)) t)) := by
   rw [←u]
   --> ⊢ … = pd (fl.symm (Pi.single (ix (i, k)) 1)) f …
   exact ((h.differentiable _).hasFDerivAt.comp_hasDerivAt t (fl.symm.hasFDerivAt.comp_hasDerivAt t (hasDerivAt_update x _ t))).deriv
  refine ((expands_oscillator_line (ω:=0.6) (by norm_num) 0 T).energy s).trans_eq ?_
  --> ⊢ ∫ (x_1 : ℝ), (deriv (fun t => f (fl.symm (Function.update x (ix (i, k)) t))) x_1 ^ 2 + (0.6 * (x_1 - 0) * f (fl.symm (Function.update x (ix (i, k)) x_1))) ^ 2) / 2 = …
  congr 1; ext t
  --> t : ℝ
  --> ⊢ (deriv … t ^ 2 + (0.6 * (t - 0) * f (fl.symm (Function.update x (ix (i, k)) t))) ^ 2) / 2 = …
  simp only [d,Function.comp,e,fls,Function.update_self]; ring) s
 --> this : ∑ m ∈ s, 0.6 * (↑(m (ix (i, k))) + 1 / 2) * (∫ (x : Fin (26 + 1) → ℝ), (∏ l, oscillatorMode 0.6 0 (m l) (x l)) * (f ∘ ⇑fm.symm) x ∂Measure.pi fun x => volume) ^ 2 ≤ ∫ (x : Fin (26 + 1) → ℝ), ((fun x => (pd (unitOf i k) f x ^ 2 + 0.36 * ((x i).ofLp k ^ 2 * f x ^ 2)) / 2) ∘ ⇑fm.symm) x ∂Measure.pi fun x => volume
 simp only [←tr,md,fl.apply_symm_apply]
 --> ⊢ ∑ x ∈ s, 0.6 * (↑(x (ix (i, k))) + 1 / 2) * (∫ (y : Fin 27 → ℝ), (∏ x_1, oscillatorMode 0.6 0 (x x_1) (y x_1)) * f (fl.symm y) ∂Measure.pi fun x => volume) ^ 2 ≤ ∫ (y : Fin 27 → ℝ), (pd (unitOf i k) f (fl.symm y) ^ 2 + 0.36 * ((fl.symm y i).ofLp k ^ 2 * f (fl.symm y) ^ 2)) / 2 ∂Measure.pi fun x => volume
 exact this
def G (f : Config 9 → ℝ) := ∑ i,∫ x,gradSqOf i f x
abbrev SS (u) := (molecule 9 u nuclei).confine region
def ee (m : Fin 27 → ℕ) : ℝ := ∑ k,0.6*((m k:ℝ)+1/2)
lemma en {u} (h : (SS u).IsState f) (s) : ∑ m ∈ s,ee m*(∫ x,md m x*f x)^2 ≤ G f/2+165 := by
 have T : Test f := ⟨h.1,h.2.1⟩
 simp only [ee,sum_mul]
 --> ⊢ ∑ m ∈ s, ∑ i, 0.6 * (↑(m i) + 1 / 2) * (∫ (x : Config 9), md m x * f x) ^ 2 ≤ G f / 2 + 165
 rw [sum_comm,←ix.sum_comp,Fintype.sum_prod_type]
 --> ⊢ ∑ x, ∑ y, ∑ x_1 ∈ s, 0.6 * (↑(x_1 (ix (x, y))) + 1 / 2) * (∫ (x : Config 9), md x_1 x * f x) ^ 2 ≤ G f / 2 + 165
 trans ∑ i,∫ x,(gradSqOf i f x/2+18.33*f x^2)
 --> ⊢ … ≤ ∑ i, ∫ (x : Config 9), gradSqOf i f x / 2 + 18.33 * f x ^ 2
 · refine sum_le_sum fun i _ => (sum_le_sum fun k _ => ax T s i k).trans ?_
   --> i : Fin 9;  x✝ : i ∈ univ
   --> ⊢ ∑ i_1, ∫ (x : Config 9), (pd (unitOf i i_1) f x ^ 2 + 0.36 * ((x i).ofLp i_1 ^ 2 * f x ^ 2)) / 2 ≤ …
   rw [←integral_finsetSum _ (fun _ _ => by fun_prop)]
   --> ⊢ ∫ (a : Config 9), ∑ i_1, (pd (unitOf i i_1) f a ^ 2 + 0.36 * ((a i).ofLp i_1 ^ 2 * f a ^ 2)) / 2 ≤ …
   refine integral_mono (by fun_prop) (by fun_prop) fun x => ?_
   --> x : Config 9  ⊢ ∑ i_1, (pd (unitOf i i_1) f x ^ 2 + 0.36 * ((x i).ofLp i_1 ^ 2 * f x ^ 2)) / 2 ≤ …
   simp only [gradSqOf,Fin.sum_univ_three]
   --> ⊢ (pd (unitOf i 0) f x ^ 2 + 0.36 * ((x i).ofLp 0 ^ 2 * f x ^ 2)) / 2 + (pd (unitOf i 1) f x ^ 2 + 0.36 * ((x i).ofLp 1 ^ 2 * f x ^ 2)) / 2 + (pd (unitOf i 2) f x ^ 2 + 0.36 * ((x i).ofLp 2 ^ 2 * f x ^ 2)) / 2 ≤ (pd (unitOf i 0) f x ^ 2 + pd (unitOf i 1) f x ^ 2 + pd (unitOf i 2) f x ^ 2) / 2 + 18.33 * f x ^ 2
   by_cases z:f x=0
   --> z : f x = 0
   · rw [z]; /-> ⊢ (pd (unitOf i 0) f x ^ 2 + 0.36 * ((x i).ofLp 0 ^ 2 * 0 ^ 2)) / 2 + (pd (unitOf i 1) f x ^ 2 + 0.36 * ((x i).ofLp 1 ^ 2 * 0 ^ 2)) / 2 + (pd (unitOf i 2) f x ^ 2 + 0.36 * ((x i).ofLp 2 ^ 2 * 0 ^ 2)) / 2 ≤ … + 18.33 * 0 ^ 2 -/ linarith
   --> z : ¬f x = 0
   obtain ⟨a,b,c⟩ := h.2.2.1.2 x z i
   --> a : |(x i).ofLp 0| < 4.4;  b : |(x i).ofLp 1| < 6.9;  c : |(x i).ofLp 2| < 5.9
   rw [abs_lt] at a b c
   --> a : -4.4 < (x i).ofLp 0 ∧ (x i).ofLp 0 < 4.4;  b : -6.9 < (x i).ofLp 1 ∧ (x i).ofLp 1 < 6.9
   --> c : -5.9 < (x i).ofLp 2 ∧ (x i).ofLp 2 < 5.9
   have : x i 0^2+x i 1^2+x i 2^2≤101.8 := by nlinarith
   nlinarith [mul_le_mul_of_nonneg_right this (sq_nonneg (f x))]
 --> ⊢ ∑ i, ∫ (x : Config 9), gradSqOf i f x / 2 + 18.33 * f x ^ 2 ≤ G f / 2 + 165
 · simp (disch:=fun_prop) only [integral_add,integral_div,integral_const_mul,h.2.2.2,sum_add_distrib,←sum_div,G]
   --> ⊢ (∑ i, ∫ (a : Config 9), gradSqOf i f a) / 2 + ∑ x, 18.33 * 1 ≤ (∑ i, ∫ (x : Config 9), gradSqOf i f x) / 2 + 165
   norm_num
lemma geo (s : Finset (Fin 27 → ℕ)) : ∑ m ∈ s,exp (-ee m/(328/25)) ≤ 23^27 := by
 have g (t : Finset ℕ) : ∑ n ∈ t,exp (-(0.6*((n:ℝ)+1/2))/(328/25)) ≤23 := by
  have q : exp (-(0.6/(328/25)))≤22/23 := by
   rw [exp_neg,inv_le_comm₀ (exp_pos _) (by norm_num)]; /-> ⊢ (22 / 23)⁻¹ ≤ rexp (0.6 / (328 / 25)) -/ linarith [add_one_le_exp (0.6/(328/25))]
  refine le_trans (sum_le_sum fun n _ => ?_) ((sum_le_hasSum t (fun _ _ => by positivity) (hasSum_geometric_of_lt_one (r:=22/23) (by norm_num) (by norm_num))).trans (by norm_num))
  --> n : ℕ;  x✝ : n ∈ t  ⊢ rexp (-(0.6 * (↑n + 1 / 2)) / (328 / 25)) ≤ (22 / 23) ^ n
  refine le_trans ?_ (pow_le_pow_left₀ (exp_pos _).le q n)
  --> ⊢ rexp (-(0.6 * (↑n + 1 / 2)) / (328 / 25)) ≤ rexp (-(0.6 / (328 / 25))) ^ n
  rw [←exp_nat_mul,exp_le_exp]; /-> ⊢ -(0.6 * (↑n + 1 / 2)) / (328 / 25) ≤ ↑n * -(0.6 / (328 / 25)) -/ linarith
 refine (sum_le_sum_of_subset_of_nonneg (t:=Fintype.piFinset fun k => s.image (· k)) (fun m h => Fintype.mem_piFinset.2 fun k => mem_image_of_mem _ h) fun _ _ _ => (exp_pos _).le).trans ?_
 --> ⊢ ∑ i ∈ Fintype.piFinset fun k => image (fun x => x k) s, rexp (-ee i / (328 / 25)) ≤ 23 ^ 27
 simp only [ee,←sum_neg_distrib,sum_div,exp_sum]
 --> ⊢ ∑ x ∈ …, ∏ x_1, rexp (-(0.6 * (↑(x x_1) + 1 / 2)) / (328 / 25)) ≤ 23 ^ 27
 rw [←prod_univ_sum _ fun _ (n:ℕ) => exp (-(0.6*((n:ℝ)+1/2))/(328/25))]
 --> ⊢ ∏ i, ∑ j ∈ image (fun x => x i) s, rexp (-(0.6 * (↑j + 1 / 2)) / (328 / 25)) ≤ 23 ^ 27
 exact (prod_le_prod (fun _ _ => by positivity) fun _ _ => g _).trans (by simp)
def At (f : Config 9 → ℝ) (c : Space) := ∑ i,∫ x,1/‖x i-c‖*f x^2
lemma hy {u} (hu : u≤9) (h : (SS u).IsState f) (c) : 10.25*At f c≤G f/2+197 := by
 have T : Test f := ⟨h.1,h.2.1⟩
 have z : (0:ℝ)<10.25 := by norm_num
 have F (s) := filling_squares (t:=hydrogenShells 1) (v:=fun x => -10.25/‖x-c‖) (e:=bohrLevel 10.25 1) (w:=fun _ => bohrLevel 10.25 1-bohrLevel 10.25 0) (f:=fun q x => hydrogenState 10.25 q (x-c)) s hu h.2.2.1.1 T (by fun_prop) (fun q hq => ((trial_hydrogenState z hq).comp (by fun_prop)).rapid) (by norm_num [bohrLevel]) (fun v hv => by simpa [sum_hydrogenShells] using hydrogen_shells z c 1 hv)
 --> F : ∀ (s : ℕ), (↑(spinCount 9 u s) * bohrLevel 10.25 1 - ∑ a ∈ hydrogenShells 1, (bohrLevel 10.25 1 - bohrLevel 10.25 0) * ∫ (y : Space), hydrogenState 10.25 a (y - c) ^ 2) * ∫ (x : Config 9), f x ^ 2 ≤ ∑ i with spin u i = s, ((∫ (x : Config 9), gradSqOf i f x) / 2 + ∫ (x : Config 9), -10.25 / ‖x i - c‖ * f x ^ 2)
 have m : (0,0,0)∈hydrogenShells 1 := by simp [hydrogenShells]
 have n : ∫ x,hydrogenState 10.25 (0,0,0) (x-c)^2=1 := by
  rw [integral_sub_right_eq_self (fun x => hydrogenState 10.25 (0,0,0) x^2)]
  --> ⊢ ∫ (x : Space), hydrogenState 10.25 (0, 0, 0) x ^ 2 ∂volume = 1
  simpa [sq] using hydrogenState_orthonormal z m m
 have a := add_spins (F 0) (F 1)
 have e (a b:ℝ) : -10.25/a*b= -10.25*(1/a*b) := by ring
 simp only [e,integral_const_mul,sum_add_distrib,←mul_sum,←sum_div] at a
 change _≤G f/2+ -10.25*At f c at a
 --> a : ((↑(spinCount 9 u 0) * bohrLevel 10.25 1 - (bohrLevel 10.25 1 - bohrLevel 10.25 0) * ∑ i ∈ hydrogenShells 1, ∫ (y : Space), hydrogenState 10.25 i (y - c) ^ 2) * ∫ (x : Config 9), f x ^ 2) + (↑(spinCount 9 u 1) * bohrLevel 10.25 1 - (bohrLevel 10.25 1 - bohrLevel 10.25 0) * ∑ i ∈ hydrogenShells 1, ∫ (y : Space), hydrogenState 10.25 i (y - c) ^ 2) * ∫ (x : Config 9), f x ^ 2 ≤ G f / 2 + -10.25 * At f c
 simp [sum_hydrogenShells,n,h.2.2.2,spinCount,bohrLevel,hu] at a
 --> a : ↑u * (-(10.25 / (1 + 1)) ^ 2 / 2) - (-(10.25 / (1 + 1)) ^ 2 / 2 - -10.25 ^ 2 / 2) + ((9 - ↑u) * (-(10.25 / (1 + 1)) ^ 2 / 2) - (-(10.25 / (1 + 1)) ^ 2 / 2 - -10.25 ^ 2 / 2)) + 10.25 * At f c ≤ G f / 2
 linarith
lemma nr : 7.93≤nuclearRepulsion nuclei ∧ nuclearRepulsion nuclei≤7.94 := by
 have k (x:Space) (a b:ℝ) (h:0<a ∧ 0<b ∧ a^2≤∑ i,‖x i‖^2 ∧ ∑ i,‖x i‖^2≤b^2) : b⁻¹≤‖x‖⁻¹ ∧ ‖x‖⁻¹≤a⁻¹ := by
  rw [EuclideanSpace.norm_eq]
  --> ⊢ b⁻¹ ≤ (√(∑ i, ‖x.ofLp i‖ ^ 2))⁻¹ ∧ (√(∑ i, ‖x.ofLp i‖ ^ 2))⁻¹ ≤ a⁻¹
  have l := le_sqrt_of_sq_le h.2.2.1
  --> l : a ≤ √(∑ i, ‖x.ofLp i‖ ^ 2)
  exact ⟨inv_anti₀ (h.1.trans_le l) (sqrt_le_iff.2 ⟨h.2.1.le,h.2.2.2⟩),inv_anti₀ h.1 l⟩
 obtain ⟨_,_⟩ := k (!₂[0.412,-1.495,0]-!₂[-1.817,-2.013,0]) 2.287 2.289 (by simp [Fin.sum_univ_three]; /-> ⊢ 0 < 2.287 ∧ 0 < 2.289 ∧ 2.287 ^ 2 ≤ (0.412 + 1.817) ^ 2 + (-1.495 + 2.013) ^ 2 ∧ (0.412 + 1.817) ^ 2 + (-1.495 + 2.013) ^ 2 ≤ 2.289 ^ 2 -/ norm_num)
 --> left✝ : 2.289⁻¹ ≤ ‖!₂[0.412, -1.495, 0] - !₂[-1.817, -2.013, 0]‖⁻¹
 --> right✝ : ‖!₂[0.412, -1.495, 0] - !₂[-1.817, -2.013, 0]‖⁻¹ ≤ 2.287⁻¹
 obtain ⟨_,_⟩ := k (!₂[0.412,-1.495,0]-!₂[-0.061,2.372,2.634]) 4.702 4.704 (by simp [Fin.sum_univ_three]; /-> ⊢ 0 < 4.702 ∧ 0 < 4.704 ∧ 4.702 ^ 2 ≤ (0.412 + 61e-3) ^ 2 + (-1.495 - 2.372) ^ 2 + 2.634 ^ 2 ∧ (0.412 + 61e-3) ^ 2 + (-1.495 - 2.372) ^ 2 + 2.634 ^ 2 ≤ 4.704 ^ 2 -/ norm_num)
 --> left✝ : 4.704⁻¹ ≤ ‖!₂[0.412, -1.495, 0] - !₂[-61e-3, 2.372, 2.634]‖⁻¹
 --> right✝ : ‖!₂[0.412, -1.495, 0] - !₂[-61e-3, 2.372, 2.634]‖⁻¹ ≤ 4.702⁻¹
 obtain ⟨_,_⟩ := k (!₂[-1.817,-2.013,0]-!₂[-0.061,2.372,2.634]) 5.407 5.409 (by simp [Fin.sum_univ_three]; /-> ⊢ 0 < 5.407 ∧ 0 < 5.409 ∧ 5.407 ^ 2 ≤ (-1.817 + 61e-3) ^ 2 + (-2.013 - 2.372) ^ 2 + 2.634 ^ 2 ∧ (-1.817 + 61e-3) ^ 2 + (-2.013 - 2.372) ^ 2 + 2.634 ^ 2 ≤ 5.409 ^ 2 -/ norm_num)
 --> left✝ : 5.409⁻¹ ≤ ‖!₂[-1.817, -2.013, 0] - !₂[-61e-3, 2.372, 2.634]‖⁻¹
 --> right✝ : ‖!₂[-1.817, -2.013, 0] - !₂[-61e-3, 2.372, 2.634]‖⁻¹ ≤ 5.407⁻¹
 obtain ⟨_,_⟩ := k (!₂[0.412,-1.495,0]-!₂[-0.061,2.372,-2.634]) 4.702 4.704 (by simp [Fin.sum_univ_three]; norm_num)
 --> left✝ : 4.704⁻¹ ≤ ‖!₂[0.412, -1.495, 0] - !₂[-61e-3, 2.372, -2.634]‖⁻¹
 --> right✝ : ‖!₂[0.412, -1.495, 0] - !₂[-61e-3, 2.372, -2.634]‖⁻¹ ≤ 4.702⁻¹
 obtain ⟨_,_⟩ := k (!₂[-1.817,-2.013,0]-!₂[-0.061,2.372,-2.634]) 5.407 5.409 (by simp [Fin.sum_univ_three]; norm_num)
 --> left✝ : 5.409⁻¹ ≤ ‖!₂[-1.817, -2.013, 0] - !₂[-61e-3, 2.372, -2.634]‖⁻¹
 --> right✝ : ‖!₂[-1.817, -2.013, 0] - !₂[-61e-3, 2.372, -2.634]‖⁻¹ ≤ 5.407⁻¹
 obtain ⟨_,_⟩ := k (!₂[-0.061,2.372,2.634]-!₂[-0.061,2.372,-2.634]) 5.267 5.269 (by simp [Fin.sum_univ_three]; /-> ⊢ 0 < 5.267 ∧ 0 < 5.269 ∧ 5.267 ^ 2 ≤ (2.634 + 2.634) ^ 2 ∧ (2.634 + 2.634) ^ 2 ≤ 5.269 ^ 2 -/ norm_num)
 --> left✝ : 5.269⁻¹ ≤ ‖!₂[-61e-3, 2.372, 2.634] - !₂[-61e-3, 2.372, -2.634]‖⁻¹
 --> right✝ : ‖!₂[-61e-3, 2.372, 2.634] - !₂[-61e-3, 2.372, -2.634]‖⁻¹ ≤ 5.267⁻¹
 simp only [nuclearRepulsion,nuclei,List.map,List.sum_cons,List.sum_nil,div_eq_mul_inv]
 constructor <;> linarith
lemma es {u} (h : (SS u).IsState f) : (SS u).energy f=G f/2+(∑ i,∑ j∈Iio i,∫ x,1/‖x i-x j‖*f x^2)-(nuclei.map fun n => n.1*At f n.2).sum+nuclearRepulsion nuclei := by
 have T : Test f := ⟨h.1,h.2.1⟩
 change (molecule 9 u nuclei).energy f=_
 --> ⊢ (molecule 9 u nuclei).energy f = …
 rw [energy_eq (regular_molecule _ _ _).weight T.trial]
 --> ⊢ ∑ i, (∫ (x : Config 9), gradSqOf i f x) / (2 * (molecule 9 u nuclei).mass i) + ∫ (x : Fin 9 → Space), (molecule 9 u nuclei).potential x * f x ^ 2 = …
 simp only [molecule]
 --> ⊢ ∑ i, (∫ (x : Config 9), gradSqOf i f x) / (2 * 1) + ∫ (x : Fin 9 → Space), (coulomb nuclei x + nuclearRepulsion nuclei) * f x ^ 2 = …
 generalize nuclearRepulsion nuclei=r
 --> r : ℝ  ⊢ … + ∫ (x : Fin 9 → Space), (coulomb nuclei x + r) * f x ^ 2 = … + r
 simp only [coulomb,nuclei,List.map,List.sum_cons,List.sum_nil,add_zero,add_mul,sum_mul,sub_mul]
 simp (disch:=intros;fun_prop) only [integral_add,integral_sub,integral_finsetSum]
 rw [integral_const_mul,h.2.2.2]
 simp only [At,G,mul_sum,←integral_const_mul,←mul_assoc,mul_one_div,mul_one,sum_div,sum_sub_distrib,sum_add_distrib]
 ring
lemma zb {u n} (hu:u≤9) (f : Fin n → Config 9 → ℝ) (h:∀ a,(SS u).IsState (f a)) (o:∀ a b,a≠b → ∫ x,f a x*f b x=0) : ∑ a,exp (-(SS u).energy (f a)/0.32)≤exp 588.5*23^27 := by
 have M (a) : MemLp (f a) 2 volume := (Test.trial ⟨(h a).1,(h a).2.1⟩).memLp
 let c a m := (∫ x,md m x*f a x)^2
 have B (m) : ∑ a,c a m≤1 := by
  have := bessel_of_gram_le univ (fun a _ => M a) (fun d => sum_le_sum fun a _ => by
   --> d : Fin n → ℝ;  a : Fin n;  x✝ : a ∈ univ
   --> ⊢ ∑ j, (d a * ∫ (x : Config 9), f a x * f j x) * d j ≤ d a ^ 2
   rw [sum_eq_single a (fun b _ q => by simp [o a b q.symm]) (by simp)]
   --> ⊢ (d a * ∫ (x : Config 9), f a x * f a x) * d a ≤ d a ^ 2
   simp [←sq,(h a).2.2.2]) (pm.memLp m)
  --> this : ∑ i, (∫ (x : Config 9), f i x * md m x) ^ 2 ≤ ∫ (x : Config 9), md m x ^ 2
  simpa only [mn,c,mul_comm] using this
 have p (a m) : 0≤c a m := sq_nonneg _
 have S := summable_of_sum_le (fun m => (exp_pos _).le) geo
 --> S : Summable fun m => rexp (-ee m / (328 / 25))
 have R (a) : Summable fun m => exp (-ee m/(328/25))*c a m := S.of_nonneg_of_le (fun m => mul_nonneg (exp_pos _).le (p a m)) fun m => mul_le_of_le_one_right (exp_pos _).le ((single_le_sum (fun a _ => p a m) (mem_univ a)).trans (B m))
 trans ∑ a,exp 588.5*∑' m,exp (-ee m/(328/25))*c a m
 --> ⊢ … ≤ ∑ a, rexp 588.5 * ∑' (m : Fin 27 → ℕ), rexp (-ee m / (328 / 25)) * c a m
 · refine sum_le_sum fun a _ => ?_
   --> a : Fin n;  x✝ : a ∈ univ
   --> ⊢ rexp (-(SS u).energy (f a) / 0.32) ≤ rexp 588.5 * ∑' (m : Fin 27 → ℕ), rexp (-ee m / (328 / 25)) * c a m
   have E : Summable fun m => ee m*c a m := summable_of_sum_le (fun m => mul_nonneg (by unfold ee; positivity) (p a m)) (en (h a))
   have b := E.tsum_le_of_sum_le (en (h a))
   --> b : ∑' (i : Fin 27 → ℕ), ee i * c a i ≤ G (f a) / 2 + 165
   have H := E.hasSum
   --> H : HasSum (fun m => ee m * c a m) (∑' (b : Fin 27 → ℕ), ee b * c a b)
   generalize (∑' m,ee m*c a m)=K at b H
   --> K : ℝ;  b : K ≤ G (f a) / 2 + 165;  H : HasSum (fun m => ee m * c a m) K
   have N : HasSum (c a) 1 := (h a).2.2.2 ▸ pm.hasSum _ (M a)
   have J := hasSum_le (fun m => by
    --> m : Fin 27 → ℕ
    --> ⊢ rexp (-K / (328 / 25)) * ((1 + K / (328 / 25)) * c a m - ee m * c a m / (328 / 25)) ≤ rexp (-ee m / (328 / 25)) * c a m
    have := mul_le_mul_of_nonneg_right (add_one_le_exp ((K-ee m)/(328/25))) (exp_pos (-K/(328/25))).le
    --> this : ((K - ee m) / (328 / 25) + 1) * rexp (-K / (328 / 25)) ≤ rexp ((K - ee m) / (328 / 25)) * rexp (-K / (328 / 25))
    rw [←exp_add,show (K-ee m)/(328/25)+ -K/(328/25)= -ee m/(328/25) by ring] at this
    --> this : ((K - ee m) / (328 / 25) + 1) * rexp (-K / (328 / 25)) ≤ rexp (-ee m / (328 / 25))
    nlinarith [mul_le_mul_of_nonneg_right this (p a m)]) (((N.mul_left (1+K/(328/25))).sub (H.div_const (328/25))).mul_left (exp (-K/(328/25)))) (R a).hasSum
   --> J : rexp (-K / (328 / 25)) * ((1 + K / (328 / 25)) * 1 - K / (328 / 25)) ≤ ∑' (b : Fin 27 → ℕ), rexp (-ee b / (328 / 25)) * c a b
   simp only [mul_one,add_sub_cancel_right] at J
   --> J : rexp (-K / (328 / 25)) ≤ ∑' (b : Fin 27 → ℕ), rexp (-ee b / (328 / 25)) * c a b
   refine le_trans ?_ (mul_le_mul_of_nonneg_left J (exp_pos _).le)
   --> ⊢ rexp (-(SS u).energy (f a) / 0.32) ≤ rexp 588.5 * rexp (-K / (328 / 25))
   rw [←exp_add,exp_le_exp,es (h a)]
   --> ⊢ -((G (f a) / 2 + ∑ i, ∑ j < i, ∫ (x : Config 9), 1 / ‖x i - x j‖ * f a x ^ 2) - (List.map (fun n => n.1 * At (f a) n.2) nuclei).sum + nuclearRepulsion nuclei) / 0.32 ≤ 588.5 + -K / (328 / 25)
   have : 0≤∑ i,∑ j∈Iio i,∫ x,1/‖x i-x j‖*f a x^2 := by positivity
   have y := hy hu (h a)
   --> y : ∀ (c : Space), 10.25 * At (f a) c ≤ G (f a) / 2 + 197
   have r := nr.1
   --> r : 7.93 ≤ nuclearRepulsion nuclei
   generalize nuclearRepulsion nuclei=w at *
   --> w : ℝ;  r : 7.93 ≤ w  ⊢ -(… + w) / 0.32 ≤ 588.5 + -K / (328 / 25)
   simp only [nuclei,List.map,List.sum_cons,List.sum_nil]
   --> ⊢ -(… - (5 * At (f a) !₂[0.412, -1.495, 0] + (1 * At (f a) !₂[-1.817, -2.013, 0] + (2 * At (f a) !₂[-61e-3, 2.372, 2.634] + (2 * At (f a) !₂[-61e-3, 2.372, -2.634] + 0)))) + w) / 0.32 ≤ 588.5 + -K / (328 / 25)
   rw [show (0.32:ℝ)=8/25 by norm_num]
   --> ⊢ … / (8 / 25) ≤ 588.5 + -K / (328 / 25)
   linarith [y !₂[0.412,-1.495,0],y !₂[-1.817,-2.013,0],y !₂[-0.061,2.372,2.634],y !₂[-0.061,2.372,-2.634]]
 --> ⊢ ∑ a, rexp 588.5 * ∑' (m : Fin 27 → ℕ), rexp (-ee m / (328 / 25)) * c a m ≤ rexp 588.5 * 23 ^ 27
 · rw [←mul_sum]
   --> ⊢ rexp 588.5 * ∑ i, ∑' (m : Fin 27 → ℕ), rexp (-ee m / (328 / 25)) * c i m ≤ rexp 588.5 * 23 ^ 27
   refine mul_le_mul_of_nonneg_left ((hasSum_le (fun m => ?_) (hasSum_sum fun a _ => (R a).hasSum) S.hasSum).trans (S.tsum_le_of_sum_le geo)) (exp_pos _).le
   --> m : Fin 27 → ℕ  ⊢ ∑ i, rexp (-ee m / (328 / 25)) * c i m ≤ rexp (-ee m / (328 / 25))
   rw [←mul_sum]; /-> ⊢ rexp (-ee m / (328 / 25)) * ∑ i, c i m ≤ rexp (-ee m / (328 / 25)) -/ exact mul_le_of_le_one_right (exp_pos _).le (B m)
end
end

-- Module U
section
open QM Finset Real
noncomputable section
def sn (a:ℝ) (n:ℕ) (t:ℝ) := √2/√(a- -a)*sin ((n+1)*(π/(a- -a)*(t- -a)))
def cs (a:ℝ) (n:ℕ) (t:ℝ) := sn a n (max (-a) (min a t))
def kk (a:ℝ) (n:ℕ) := (n+1)*(π/(a- -a))
def ds (a:ℝ) (n:ℕ) := (Set.Ico (-a) a).indicator fun t => kk a n*cosineMode (-a) a (n+1) t
section
variable {a:ℝ} (h:0<a)
include h
lemma cz (n t) (q:t≤ -a ∨ a≤t) : cs a n t=0 := by
 rcases q with q|q
 --> q : t ≤ -a
 · simp [cs,sn,max_eq_left ((min_le_right a t).trans q)]
 --> q : a ≤ t
 · rw [cs,min_eq_left q,max_eq_right (by linarith),sn,div_mul_cancel₀ _ (by linarith)]
   --> ⊢ √2 / √(a - -a) * sin ((↑n + 1) * π) = 0
   simp [add_mul]
lemma ci (n t) (p:-a≤t) (q:t<a) : cs a n t=sn a n t := by rw [cs,min_eq_right q.le,max_eq_right p]
lemma cd (n t) (p:t≠ -a) (q:t≠a) : HasDerivAt (cs a n) (ds a n t) t := by
 rcases p.lt_or_gt with p|p
 --> p : t < -a
 · rw [show ds a n t=0 by simp [ds,p.not_ge]]
   --> ⊢ HasDerivAt (cs a n) 0 t
   exact (hasDerivAt_const t 0).congr_of_eventuallyEq ((eventually_lt_nhds p).mono fun y z => cz h n y (.inl z.le))
 --> p : -a < t
 rcases q.lt_or_gt with q|q
 --> q : t < a
 · have : HasDerivAt (sn a n) (ds a n t) t := by
    refine (((((hasDerivAt_id t).sub_const (-a)).const_mul (π/(a- -a))).const_mul ((n:ℝ)+1)).sin.const_mul (√2/√(a- -a))).congr_deriv ?_
    --> ⊢ √2 / √(a - -a) * (cos ((↑n + 1) * (π / (a - -a) * (id t - -a))) * ((↑n + 1) * (π / (a - -a) * 1))) = ds a n t
    simp [ds,p.le,q,kk,cosineMode]; /-> ⊢ √2 / √(a + a) * (cos ((↑n + 1) * (π / (a + a) * (t + a))) * ((↑n + 1) * (π / (a + a)))) = (↑n + 1) * (π / (a + a)) * (√2 / √(a + a) * cos ((↑n + 1) * (π / (a + a) * (t + a)))) -/ ring
   exact this.congr_of_eventuallyEq (((eventually_gt_nhds p).and (eventually_lt_nhds q)).mono fun y z => ci h n y z.1.le z.2)
 --> q : a < t
 · rw [show ds a n t=0 by simp [ds,q.not_gt]]
   --> ⊢ HasDerivAt (cs a n) 0 t
   exact (hasDerivAt_const t 0).congr_of_eventuallyEq ((eventually_gt_nhds q).mono fun y z => cz h n y (.inr z.le))
lemma di (n) : ∫ t,ds a n t*ds a n t=kk a n^2 := by
 simp only [ds,←Set.indicator_mul]
 --> ⊢ integral volume ((Set.Ico (-a) a).indicator fun i => kk a n * cosineMode (-a) a (n + 1) i * (kk a n * cosineMode (-a) a (n + 1) i)) = kk a n ^ 2
 rw [integral_indicator measurableSet_Ico]
 --> ⊢ ∫ (x : ℝ) in Set.Ico (-a) a, kk a n * cosineMode (-a) a (n + 1) x * (kk a n * cosineMode (-a) a (n + 1) x) = kk a n ^ 2
 simp only [mul_mul_mul_comm (kk a n) _ (kk a n),integral_const_mul,integral_cosineMode_mul (neg_lt_self h)]
 --> ⊢ (kk a n * kk a n * if True then 1 else 0) = kk a n ^ 2
 simp [sq]
lemma co (m n) : ∫ t,cs a m t*cs a n t=if m=n then 1 else 0 := by
 have l := neg_lt_self h
 --> l : -a < a
 have w : a- -a≠0 := by linarith
 rw [←setIntegral_eq_integral_of_forall_compl_eq_zero (s:=Set.Ico (-a) a) (fun t q => by rw [cz h m t (by simp only [Set.mem_Ico] at q; grind),zero_mul])]
 --> ⊢ ∫ (x : ℝ) in Set.Ico (-a) a, cs a m x * cs a n x = if m = n then 1 else 0
 rw [setIntegral_congr_fun measurableSet_Ico (g:=fun t => cosineMode (-a) a (m+1) t*cosineMode (-a) a (n+1) t-(√2/√(a- -a))^2*cos ((kk a m+kk a n)*(t- -a))) (fun t q => by
  --> t : ℝ;  q : t ∈ Set.Ico (-a) a
  --> ⊢ cs a m t * cs a n t = (fun t => cosineMode (-a) a (m + 1) t * cosineMode (-a) a (n + 1) t - (√2 / √(a - -a)) ^ 2 * cos ((kk a m + kk a n) * (t - -a))) t
  simp only [ci h _ t q.1 q.2]
  --> ⊢ sn a m t * sn a n t = …
  rw [add_mul (kk a m),cos_add]
  --> ⊢ sn a m t * sn a n t = … - (√2 / √(a - -a)) ^ 2 * (cos (kk a m * (t - -a)) * cos (kk a n * (t - -a)) - sin (kk a m * (t - -a)) * sin (kk a n * (t - -a)))
  simp [sn,cosineMode,kk,mul_assoc]; ring)]
 --> ⊢ ∫ (x : ℝ) in Set.Ico (-a) a, cosineMode (-a) a (m + 1) x * cosineMode (-a) a (n + 1) x - (√2 / √(a - -a)) ^ 2 * cos ((kk a m + kk a n) * (x - -a)) ∂volume = if m = n then 1 else 0
 rw [integral_sub ((Continuous.integrableOn_Icc (by unfold cosineMode; fun_prop)).mono_set Set.Ico_subset_Icc_self) ((Continuous.integrableOn_Icc (by fun_prop)).mono_set Set.Ico_subset_Icc_self),integral_cosineMode_mul l,integral_const_mul,integral_Ico_eq_integral_Ioc,←intervalIntegral.integral_of_le l.le,intervalIntegral.integral_comp_sub_right (fun t => cos ((kk a m+kk a n)*t)),intervalIntegral.integral_comp_mul_left cos (by simp only [kk,sub_neg_eq_add]; positivity),integral_cos,show (kk a m+kk a n)*(a- -a)=(m+n+2:ℕ)*π by unfold kk; push_cast; field_simp; ring,sin_nat_mul_pi]
 --> ⊢ (if m + 1 = n + 1 then 1 else 0) - (√2 / √(a - -a)) ^ 2 * (kk a m + kk a n)⁻¹ • (0 - sin ((kk a m + kk a n) * (-a - -a))) = if m = n then 1 else 0
 simp
end
def aa : Fin 3 → ℝ := ![4.4,6.9,5.9]
lemma ap (k) : 0<aa k := by fin_cases k <;> norm_num [aa]
def qn (i:ℕ) : Fin 3 → ℕ := ![i/4,i%2,i/2%2]
def ob (i:ℕ) (x:Space) := ∏ k,cs (aa k) (qn i k) (x k)
lemma oi (i x) (h:ob i x≠0) (k) : |x k|<aa k := by
 by_contra q
 --> q : ¬|x.ofLp k| < aa k  ⊢ False
 exact h (prod_eq_zero (mem_univ k) (cz (ap k) _ _ (by rw [abs_lt] at q; /-> q : ¬(-aa k < x.ofLp k ∧ x.ofLp k < aa k)  ⊢ x.ofLp k ≤ -aa k ∨ aa k ≤ x.ofLp k -/ grind)))
lemma ip (g:Fin 3 → ℝ → ℝ) : ∫ x:Space,∏ k,g k (x k)=∏ k,∫ t,g k t := by
 rw [←(PiLp.volume_preserving_toLp (Fin 3)).integral_comp (MeasurableEquiv.toLp 2 _).measurableEmbedding]
 exact integral_fintype_prod_eq_prod g
lemma ot (i) : Trial (ob i) := by
 let b : ContDiffBump (0:Space) := ⟨20,21,by norm_num,by norm_num⟩
 have t : Tempered (ob i) := by unfold ob cs sn; /-> ⊢ Tempered fun x => ∏ k, √2 / √(aa k - -aa k) * sin ((↑(qn i k) + 1) * (π / (aa k - -aa k) * (max (-aa k) (min (aa k) (x.ofLp k)) - -aa k))) -/ fun_prop
 convert (Test.trial ⟨b.contDiff,b.hasCompactSupport⟩).mul_tempered t using 1
 --> ⊢ ob i = fun x => ↑b x * ob i x
 ext x
 --> x : Space  ⊢ ob i x = ↑b x * ob i x
 by_cases z:ob i x=0
 --> z : ob i x = 0
 · simp [z]
 --> z : ¬ob i x = 0
 rw [b.one_of_mem_closedBall,one_mul]
 --> ⊢ x ∈ Metric.closedBall 0 b.rIn
 rw [mem_closedBall_zero_iff,EuclideanSpace.norm_eq,sqrt_le_iff]
 --> ⊢ 0 ≤ b.rIn ∧ ∑ i, ‖x.ofLp i‖ ^ 2 ≤ b.rIn ^ 2
 refine ⟨b.rIn_pos.le,(sum_le_sum fun k _ => pow_le_pow_left₀ (norm_nonneg (x k)) (oi i x z k).le 2).trans ?_⟩
 --> ⊢ ∑ i, aa i ^ 2 ≤ b.rIn ^ 2
 simp [b,aa,Fin.sum_univ_three]; /-> ⊢ 4.4 ^ 2 + 6.9 ^ 2 + 5.9 ^ 2 ≤ 20 ^ 2 -/ norm_num
lemma oo (n) : Orbitals n ob := by
 refine ⟨fun i _ => ot i,fun i _ j _ => ?_⟩
 --> i : ℕ;  x✝¹ : i < n;  j : ℕ;  x✝ : j < n  ⊢ ∫ (y : Space), ob i y * ob j y = if i = j then 1 else 0
 simp only [ob,←prod_mul_distrib]
 --> ⊢ ∫ (y : Space), ∏ x, cs (aa x) (qn i x) (y.ofLp x) * cs (aa x) (qn j x) (y.ofLp x) = if i = j then 1 else 0
 rw [ip fun k t => cs (aa k) (qn i k) t*cs (aa k) (qn j k) t]
 --> ⊢ ∏ k, ∫ (t : ℝ), cs (aa k) (qn i k) t * cs (aa k) (qn j k) t = if i = j then 1 else 0
 simp only [co (ap _),Fin.prod_univ_three]
 --> ⊢ (((if qn i 0 = qn j 0 then 1 else 0) * if qn i 1 = qn j 1 then 1 else 0) * if qn i 2 = qn j 2 then 1 else 0) = if i = j then 1 else 0
 change (if i/4=j/4 then (1:ℝ) else 0)*(if i%2=j%2 then 1 else 0)*(if i/2%2=j/2%2 then 1 else 0)=_
 --> ⊢ (((if i / 4 = j / 4 then 1 else 0) * if i % 2 = j % 2 then 1 else 0) * if i / 2 % 2 = j / 2 % 2 then 1 else 0) = if i = j then 1 else 0
 split_ifs <;> first | omega | simp
lemma ok (i) : form₁ (fun _ => 0) (ob i) (ob i)=(∑ k,kk (aa k) (qn i k)^2)/2 := by
 have T := ot i
 --> T : Trial (ob i)
 rw [form₁_self (by fun_prop) T]
 --> ⊢ (∫ (x : Space), gradSq (ob i) x) / 2 + ∫ (x : Space), 0 * ob i x ^ 2 = (∑ k, kk (aa k) (qn i k) ^ 2) / 2
 simp only [zero_mul,integral_zero,add_zero,gradSq]
 --> ⊢ (∫ (x : Space), ∑ k, pd (unit k) (ob i) x ^ 2) / 2 = (∑ k, kk (aa k) (qn i k) ^ 2) / 2
 rw [integral_finsetSum _ fun _ _ => by fun_prop]
 --> ⊢ (∑ i_1, ∫ (a : Space), pd (unit i_1) (ob i) a ^ 2) / 2 = (∑ k, kk (aa k) (qn i k) ^ 2) / 2
 congr 1
 --> ⊢ ∑ i_1, ∫ (a : Space), pd (unit i_1) (ob i) a ^ 2 = ∑ k, kk (aa k) (qn i k) ^ 2
 refine sum_congr rfl fun k _ => ?_
 --> k : Fin 3;  x✝ : k ∈ univ  ⊢ ∫ (a : Space), pd (unit k) (ob i) a ^ 2 = kk (aa k) (qn i k) ^ 2
 let g l := if l=k then ds (aa l) (qn i l) else cs (aa l) (qn i l)
 have A (c:ℝ) : ∀ᵐ x:Space,x k≠c := (PiLp.volume_preserving_ofLp (Fin 3)).quasiMeasurePreserving.ae (Measure.ae_eval_ne (fun _ => volume) k c)
 trans ∫ x:Space,∏ l,g l (x l)*g l (x l)
 --> ⊢ ∫ (a : Space), pd (unit k) (ob i) a ^ 2 = ∫ (x : Space), ∏ l, g l (x.ofLp l) * g l (x.ofLp l)
 · apply integral_congr_ae
   --> ⊢ (fun a => pd (unit k) (ob i) a ^ 2) =ᵐ[volume] fun a => ∏ l, g l (a.ofLp l) * g l (a.ofLp l)
   filter_upwards [A (-aa k),A (aa k),T.ae_differentiableAt] with x p q d
   --> x : Space;  p : x.ofLp k ≠ -aa k;  q : x.ofLp k ≠ aa k;  d : DifferentiableAt ℝ (ob i) x
   --> ⊢ pd (unit k) (ob i) x ^ 2 = ∏ l, g l (x.ofLp l) * g l (x.ofLp l)
   rw [prod_mul_distrib,←sq]; congr 1
   --> ⊢ pd (unit k) (ob i) x = ∏ x_1, g x_1 (x.ofLp x_1)
   apply pd_of_line d
   --> ⊢ HasDerivAt (fun t => ob i (x + t • unit k)) (∏ x_1, g x_1 (x.ofLp x_1)) 0
   have D := (HasDerivAt.comp_const_add (x k) 0 (by rw [add_zero]; exact cd (ap k) (qn i k) _ p q)).mul_const (∏ l:Fin 2,cs (aa (k.succAbove l)) (qn i (k.succAbove l)) (x (k.succAbove l)))
   --> D : HasDerivAt (fun y => cs (aa k) (qn i k) (x.ofLp k + y) * ∏ l, cs (aa (k.succAbove l)) (qn i (k.succAbove l)) (x.ofLp (k.succAbove l))) (ds (aa k) (qn i k) (x.ofLp k) * ∏ l, cs (aa (k.succAbove l)) (qn i (k.succAbove l)) (x.ofLp (k.succAbove l))) 0
   simpa [ob,Fin.prod_univ_succAbove _ k,g,QM.unit] using D
 --> ⊢ ∫ (x : Space), ∏ l, g l (x.ofLp l) * g l (x.ofLp l) = kk (aa k) (qn i k) ^ 2
 · rw [ip fun l t => g l t*g l t,Fin.prod_univ_succAbove _ k]
   --> ⊢ (∫ (t : ℝ), g k t * g k t) * ∏ i, ∫ (t : ℝ), g (k.succAbove i) t * g (k.succAbove i) t = kk (aa k) (qn i k) ^ 2
   simp [g,di (ap _),co (ap _)]
def Fr : Particles 9 := ⟨fun _ => 1,fun _ => 0,Pauli 5⟩
lemma ex : ∃ f,(Fr.confine region).IsState f ∧ Fr.energy f<2.06 := by
 obtain ⟨t,p,n⟩ := occupy_spec (N:=9) (oo 5) (oo 4) rfl
 --> t : Trial (occupy 9 5 ob ob);  p : Pauli 5 (occupy 9 5 ob ob)
 --> n : ∫ (x : Config 9), occupy 9 5 ob ob x ^ 2 = 1
 have A := admits_confined (region:=region) t p (fun x h i => by
  --> x : Config 9;  h : occupy 9 5 ob ob x ≠ 0;  i : Fin 9  ⊢ x i ∈ region
  by_contra q
  --> q : x i ∉ region  ⊢ False
  have z (j) : ob j (x i)=0 := by_contra fun w => q ⟨oi _ _ w 0,oi _ _ w 1,oi _ _ w 2⟩
  apply h
  --> ⊢ occupy 9 5 ob ob x = 0
  unfold occupy slater
  --> ⊢ (Matrix.of fun i k => sameSpin 5 i k * (fun i => if ↑i < 5 then ob ↑i else ob (↑i - 5)) k (x i)).det / √(Slater.count 9 5) = 0
  rw [Matrix.det_eq_zero_of_row_eq_zero i (fun j => by simp [ite_apply,z]),zero_div])
 --> A : Admits (fun φ => Pauli 5 φ ∧ ∀ (x : Config 9), φ x ≠ 0 → ∀ (i : Fin 9), x i ∈ region) (occupy 9 5 ob ob)
 have R : Regular Fr := Mild.regular (by simp only [Fr]; fun_prop) (fun _ => one_pos) (sector_pauli 5)
 have Q : Regular (Fr.confine region) := R.restrict A (by rw [n]; norm_num) (fun t f g _ _ a b x h => by
  --> t : ℝ;  f g : Config 9 → ℝ;  x✝¹ : Test f;  x✝ : Test g
  --> a : ∀ (x : Fin 9 → Space), f x ≠ 0 → ∀ (i : Fin 9), x i ∈ region
  --> b : ∀ (x : Fin 9 → Space), g x ≠ 0 → ∀ (i : Fin 9), x i ∈ region;  x : Fin 9 → Space
  --> h : (fun x => t * f x + g x) x ≠ 0  ⊢ ∀ (i : Fin 9), x i ∈ region
  by_cases z:f x=0
  --> z : f x = 0
  · exact b x (by simpa [z] using h)
  --> z : ¬f x = 0
  · exact a x z)
 have E := (elements_form (S:=Fr) (c:=0) (v:=fun _ => 0) (w:=fun _ _ => 0) (fun _ => rfl) {eq:=by simp [Fr],symm:=by simp}).single (oo 5) (oo 4) rfl
 have l := Q.groundEnergy_lt (E:=2.06) A (by
  --> ⊢ (Fr.confine region).energy (occupy 9 5 ob ob) < 2.06 * ∫ (x : Config 9), occupy 9 5 ob ob x ^ 2
  change Fr.energy _<_
  --> ⊢ Fr.energy (occupy 9 5 ob ob) < 2.06 * ∫ (x : Config 9), occupy 9 5 ob ob x ^ 2
  rw [n,←form_self,E]
  simp [ok,sum_range_succ,Fin.sum_univ_three,kk,aa,qn]
  ring_nf
  --> ⊢ π ^ 2 * (1112423425 / 5347567896) < 103 / 50
  nlinarith [pi_pos,pi_lt_d4])
 --> l : (Fr.confine region).groundEnergy < 2.06
 by_contra! q
 --> q : ∀ (f : (Fin 9 → Space) → ℝ), (Fr.confine region).IsState f → 2.06 ≤ Fr.energy f  ⊢ False
 exact l.not_ge (Q.le_groundEnergy_iff_states.2 q)
end
end

-- Module Main
section
open QM Finset Real
lemma upp : ∃ f,(SS 5).IsState f ∧ (SS 5).energy f≤27.01 := by
 obtain ⟨f,h,e⟩ := ex
 --> f : (Fin 9 → Space) → ℝ;  h : (Fr.confine region).IsState f;  e : Fr.energy f < 2.06
 change (SS 5).IsState f at h
 have T : Test f := ⟨h.1,h.2.1⟩
 rw [energy_eq (by simp only [Fr]; fun_prop) T.trial] at e
 --> e : ∑ i, (∫ (x : Config 9), gradSqOf i f x) / (2 * Fr.mass i) + ∫ (x : Fin 9 → Space), Fr.potential x * f x ^ 2 < 2.06
 have g : G f/2<2.06 := by simpa [Fr,G,sum_div] using e
 have P : (∑ i,∑ j∈Iio i,∫ x,1/‖x i-x j‖*f x^2)≤3*G f+12 := by
  trans ∑ i,∑ j∈Iio i,(3/8*((∫ x,gradSqOf i f x)+∫ x,gradSqOf j f x)+1/3)
  --> ⊢ … ≤ ∑ i, ∑ j < i, (3 / 8 * ((∫ (x : Config 9), gradSqOf i f x) + ∫ (x : Config 9), gradSqOf j f x) + 1 / 3)
  · refine sum_le_sum fun i _ => sum_le_sum fun j q => ?_
    --> i : Fin 9;  x✝ : i ∈ univ;  j : Fin 9;  q : j ∈ Iio i
    --> ⊢ ∫ (x : Fin 9 → Space), 1 / ‖x i - x j‖ * f x ^ 2 ≤ 3 / 8 * ((∫ (x : Config 9), gradSqOf i f x) + ∫ (x : Config 9), gradSqOf j f x) + 1 / 3
    have a := coulomb_pair_le T (mem_Iio.1 q).ne (2/3)
    --> a : 2 * (2 / 3) * ∫ (x : Config 9), 1 / ‖x j - x i‖ * f x ^ 2 ≤ (∫ (x : Config 9), gradSqOf j f x) + (2 / 3) ^ 2 * ∫ (x : Config 9), f x ^ 2
    have b := coulomb_pair_le T (mem_Iio.1 q).ne' (2/3)
    --> b : 2 * (2 / 3) * ∫ (x : Config 9), 1 / ‖x i - x j‖ * f x ^ 2 ≤ (∫ (x : Config 9), gradSqOf i f x) + (2 / 3) ^ 2 * ∫ (x : Config 9), f x ^ 2
    have s (x:Config 9) := norm_sub_rev (x j) (x i)
    --> s : ∀ (x : Config 9), ‖x j - x i‖ = ‖x i - x j‖
    simp only [s,h.2.2.2] at a b
    --> a : 2 * (2 / 3) * ∫ (x : Config 9), 1 / ‖x i - x j‖ * f x ^ 2 ≤ (∫ (x : Config 9), gradSqOf j f x) + (2 / 3) ^ 2 * 1
    --> b : … ≤ (∫ (x : Config 9), gradSqOf i f x) + (2 / 3) ^ 2 * 1
    linarith
  --> ⊢ ∑ i, ∑ j < i, (3 / 8 * ((∫ (x : Config 9), gradSqOf i f x) + ∫ (x : Config 9), gradSqOf j f x) + 1 / 3) ≤ 3 * G f + 12
  · simp only [←filter_gt_eq_Iio,sum_filter,G,Fin.sum_univ_castSucc]
    simp; linarith
 have y (c:Space) (r:ℝ) (r0:0<r) (q:(4.4+|c 0|)^2+(6.9+|c 1|)^2+(5.9+|c 2|)^2≤r^2) : 9/r≤At f c := by
  trans ∑ i:Fin 9,∫ x,1/r*f x^2
  --> ⊢ 9 / r ≤ ∑ i, ∫ (x : Fin 9 → Space), 1 / r * f x ^ 2
  · simp [integral_const_mul,h.2.2.2,div_eq_mul_inv]
  --> ⊢ ∑ i, ∫ (x : Fin 9 → Space), 1 / r * f x ^ 2 ≤ At f c
  refine sum_le_sum fun i _ => integral_mono_ae (by fun_prop) (by fun_prop) ?_
  --> i : Fin 9;  x✝ : i ∈ univ  ⊢ (fun x => 1 / r * f x ^ 2) ≤ᵐ[volume] fun x => 1 / ‖x i - c‖ * f x ^ 2
  filter_upwards [ae_particle (volume.ae_ne c) i] with x n
  --> x : Fin 9 → Space;  n : x i ≠ c  ⊢ 1 / r * f x ^ 2 ≤ 1 / ‖x i - c‖ * f x ^ 2
  by_cases z:f x=0
  --> z : f x = 0
  · simp [z]
  --> z : ¬f x = 0
  obtain ⟨a,b,d⟩ := h.2.2.1.2 x z i
  --> a : |(x i).ofLp 0| < 4.4;  b : |(x i).ofLp 1| < 6.9;  d : |(x i).ofLp 2| < 5.9
  refine mul_le_mul_of_nonneg_right (one_div_le_one_div_of_le (norm_sub_pos_iff.2 n) ?_) (sq_nonneg _)
  --> ⊢ ‖x i - c‖ ≤ r
  rw [EuclideanSpace.norm_eq,sqrt_le_iff,Fin.sum_univ_three]
  --> ⊢ 0 ≤ r ∧ ‖(x i - c).ofLp 0‖ ^ 2 + ‖(x i - c).ofLp 1‖ ^ 2 + ‖(x i - c).ofLp 2‖ ^ 2 ≤ r ^ 2
  refine ⟨r0.le,le_trans ?_ q⟩
  --> ⊢ … ≤ (4.4 + |c.ofLp 0|) ^ 2 + (6.9 + |c.ofLp 1|) ^ 2 + (5.9 + |c.ofLp 2|) ^ 2
  gcongr <;> exact (abs_sub (x i _) (c _)).trans (by linarith)
 refine ⟨f,h,?_⟩
 --> ⊢ (SS 5).energy f ≤ 27.01
 rw [es h]
 --> ⊢ (G f / 2 + ∑ i, ∑ j < i, ∫ (x : Config 9), 1 / ‖x i - x j‖ * f x ^ 2) - (List.map (fun n => n.1 * At f n.2) nuclei).sum + nuclearRepulsion nuclei ≤ 27.01
 have r := nr.2
 --> r : nuclearRepulsion nuclei ≤ 7.94
 generalize nuclearRepulsion nuclei=w at *
 --> w : ℝ;  r : w ≤ 7.94  ⊢ … + w ≤ 27.01
 simp only [nuclei,List.map,List.sum_cons,List.sum_nil]
 --> ⊢ … - (5 * At f !₂[0.412, -1.495, 0] + (1 * At f !₂[-1.817, -2.013, 0] + (2 * At f !₂[-61e-3, 2.372, 2.634] + (2 * At f !₂[-61e-3, 2.372, -2.634] + 0)))) + w ≤ 27.01
 linarith [y !₂[0.412,-1.495,0] 11.4 (by norm_num) (by simp; norm_num),y !₂[-1.817,-2.013,0] 12.4 (by norm_num) (by simp; norm_num),y !₂[-0.061,2.372,2.634] 13.4 (by norm_num) (by simp; norm_num),y !₂[-0.061,2.372,-2.634] 13.4 (by norm_num) (by simp; /-> ⊢ (4.4 + |61e-3|) ^ 2 + (6.9 + |2.372|) ^ 2 + (5.9 + |2.634|) ^ 2 ≤ 13.4 ^ 2 -/ norm_num)]
theorem main : Facts → Claim (-216.17) ∧ ¬Claim (27.02) := by
 intro _
 --> a✝ : Facts
 have U (u) (h:u∈range 10) : (SS u).partitionFunction 0.32≤exp 588.5*23^27 := Real.sSup_le (by rintro _ ⟨n,f,a,b,rfl⟩; exact zb (mem_range_succ_iff.1 h) f a b) (by positivity)
 have N (u) : 0≤(SS u).partitionFunction 0.32 := Real.sSup_nonneg (by rintro _ ⟨n,f,a,b,rfl⟩; /-> u n : ℕ;  f : Fin n → (Fin 9 → Space) → ℝ;  a : ∀ (a : Fin n), (SS u).IsState (f a);  b : ∀ (a b : Fin n), a ≠ b → ∫ (x : Fin 9 → Space), f a x * f b x = 0  ⊢ 0 ≤ ∑ a, rexp (-(SS u).energy (f a) / 0.32) -/ positivity)
 obtain ⟨f,h,e⟩ := upp
 --> f : (Fin 9 → Space) → ℝ;  h : (SS 5).IsState f;  e : (SS 5).energy f ≤ 27.01
 have l : exp (-(SS 5).energy f/0.32)≤(SS 5).partitionFunction 0.32 := le_csSup ⟨exp 588.5*23^27,by rintro _ ⟨n,f,a,b,rfl⟩; exact zb (by norm_num) f a b⟩ ⟨1,fun _ => f,fun _ => h,fun a b q => (q (Subsingleton.elim a b)).elim,by simp⟩
 have L := l.trans (single_le_sum (s:=range 10) (fun u _ => N u) (by simp))
 --> L : rexp (-(SS 5).energy f / 0.32) ≤ ∑ x ∈ range 10, (SS x).partitionFunction 0.32
 have a := log_le_log (exp_pos _) L
 --> a : log (rexp (-(SS 5).energy f / 0.32)) ≤ log (∑ x ∈ range 10, (SS x).partitionFunction 0.32)
 have b := log_le_log ((exp_pos _).trans_le L) ((sum_le_sum U).trans (show _≤exp (588.5+(87:ℕ)*1) by
  have : (10*23^27:ℝ)≤exp 1^87 := le_trans (by norm_num) (pow_le_pow_left₀ (by norm_num) exp_one_gt_d9.le 87)
  rw [exp_add,exp_nat_mul,sum_const,card_range,nsmul_eq_mul,mul_left_comm]
  --> ⊢ rexp 588.5 * (↑10 * 23 ^ 27) ≤ rexp 588.5 * rexp 1 ^ 87
  exact mul_le_mul_of_nonneg_left this (exp_pos _).le))
 --> b : log (∑ x ∈ range 10, (SS x).partitionFunction 0.32) ≤ log (rexp (588.5 + ↑87 * 1))
 rw [log_exp] at a b
 --> a : -(SS 5).energy f / 0.32 ≤ log (∑ x ∈ range 10, (SS x).partitionFunction 0.32)
 --> b : log (∑ x ∈ range 10, (SS x).partitionFunction 0.32) ≤ 588.5 + ↑87 * 1
 unfold Claim quantity
 --> ⊢ -216.17 ≤ -0.32 * log (∑ up ∈ range 10, ((molecule 9 up nuclei).confine region).partitionFunction 0.32) ∧ ¬27.02 ≤ -0.32 * log (∑ up ∈ range 10, ((molecule 9 up nuclei).confine region).partitionFunction 0.32)
 push_cast at b
 --> b : log (∑ x ∈ range 10, (SS x).partitionFunction 0.32) ≤ 588.5 + 87 * 1
 rw [div_le_iff₀ (by norm_num)] at a
 --> a : -(SS 5).energy f ≤ log (∑ x ∈ range 10, (SS x).partitionFunction 0.32) * 0.32
 constructor <;> linarith
end
```
